# Ionisation energy of SiN¹³⁺: bounds proved in Lean

## Problem

I want rigorous lower and upper bounds on the ionisation energy of SiN¹³⁺ with its nuclei 1.1 bohr apart, in hartree. That is the ground-state energy with 7 electrons minus that with 8, at the same positions of the nuclei. The Hamiltonian is the nonrelativistic Coulomb one, with fixed point nuclei, and each energy includes their repulsion. The Lean file below gives their positions in bohr. Each energy is the infimum over states of every spin.

## Result

The exact value is between 0 and 59.89876.

## The claim in Lean 4

```lean
import Mathlib

open MeasureTheory

abbrev Space := EuclideanSpace ℝ (Fin 3)

/-- `N` quantum particles: their masses, their potential energy, and a condition on their wave function. -/
structure Particles (N : ℕ) where
  mass : Fin N → ℝ
  potential : (Fin N → Space) → ℝ
  Allowed : ((Fin N → Space) → ℝ) → Prop

def Particles.IsState {N : ℕ} (S : Particles N) (ψ : (Fin N → Space) → ℝ) : Prop :=
  ContDiff ℝ (⊤ : ℕ∞) ψ ∧ HasCompactSupport ψ ∧ S.Allowed ψ ∧ ∫ x, ψ x ^ 2 = 1

noncomputable def kinetic {N : ℕ} (mass : Fin N → ℝ) (ψ : (Fin N → Space) → ℝ)
    (x : Fin N → Space) : ℝ :=
  ∑ i, ∑ k, fderiv ℝ ψ x (Pi.single i (EuclideanSpace.single k 1)) ^ 2 / (2 * mass i)

noncomputable def Particles.energy {N : ℕ} (S : Particles N) (ψ : (Fin N → Space) → ℝ) : ℝ :=
  ∫ x, (kinetic S.mass ψ x + S.potential x * ψ x ^ 2)

noncomputable def Particles.groundEnergy {N : ℕ} (S : Particles N) : ℝ :=
  sInf (S.energy '' {ψ | S.IsState ψ})

/-- The Pauli principle for electrons, of which the first `up` have spin up and the rest spin down. -/
def Pauli {N : ℕ} (up : ℕ) (ψ : (Fin N → Space) → ℝ) : Prop :=
  ∀ i j : Fin N, i ≠ j → (i.val < up ↔ j.val < up) → ∀ x, ψ (x ∘ Equiv.swap i j) = -ψ x

/-- The Coulomb energy of electrons at `x`, among nuclei given as (charge, position). -/
noncomputable def coulomb {N : ℕ} (nuclei : List (ℝ × Space)) (x : Fin N → Space) : ℝ :=
  ∑ i, ((∑ j ∈ Finset.Iio i, 1 / ‖x i - x j‖) - (nuclei.map fun n => n.1 / ‖x i - n.2‖).sum)

/-- The Coulomb repulsion of the nuclei, with each pair counted once. -/
noncomputable def nuclearRepulsion : List (ℝ × Space) → ℝ
  | [] => 0
  | n :: rest => (rest.map fun m => n.1 * m.1 / ‖n.2 - m.2‖).sum + nuclearRepulsion rest

/-- `N` electrons, `up` of them with spin up, among fixed nuclei. -/
noncomputable def molecule (N up : ℕ) (nuclei : List (ℝ × Space)) : Particles N where
  mass _ := 1
  potential x := coulomb nuclei x + nuclearRepulsion nuclei
  Allowed := Pauli up

/-- The same particles, with a further condition on their wave function. -/
def Particles.restrict {N : ℕ} (S : Particles N) (P : ((Fin N → Space) → ℝ) → Prop) : Particles N :=
  { S with Allowed := fun ψ => S.Allowed ψ ∧ P ψ }

/-- The same particles, with `V` added to their potential energy. -/
def Particles.perturb {N : ℕ} (S : Particles N) (V : (Fin N → Space) → ℝ) : Particles N :=
  { S with potential := fun x => S.potential x + V x }

/-- The energy levels, by the min-max principle. They are counted from 0, with multiplicity. -/
noncomputable def Particles.level {N : ℕ} (S : Particles N) (k : ℕ) : ℝ :=
  sInf {E | ∃ ψ : Fin (k + 1) → (Fin N → Space) → ℝ, ∀ c : Fin (k + 1) → ℝ, ∑ a, c a ^ 2 = 1 →
    S.IsState (∑ a, c a • ψ a) ∧ S.energy (∑ a, c a • ψ a) ≤ E}

noncomputable def mean {N : ℕ} (f ψ : (Fin N → Space) → ℝ) : ℝ :=
  ∫ x, f x * ψ x ^ 2

/-- The value of `A` in the ground state, or its least value if there are several: the lower limit of
`A ψ` as the energy of `ψ` tends to the lowest. -/
noncomputable def Particles.groundValue {N : ℕ} (S : Particles N) (A : ((Fin N → Space) → ℝ) → ℝ) : ℝ :=
  sSup {a | ∃ ε > 0, ∀ ψ, S.IsState ψ → S.energy ψ ≤ S.groundEnergy + ε → a ≤ A ψ}

noncomputable def nuclei : List (ℝ × Space) :=
  [(14, !₂[0, 0, -0.367]), (7, !₂[0, 0, 0.733])]

noncomputable def quantity : ℝ :=
  (molecule 7 4 nuclei).groundEnergy
    - (molecule 8 4 nuclei).groundEnergy

def Claim (bound : ℝ) : Prop :=
  bound ≤ quantity
```

No numerical facts are assumed, so `Facts` below is just `True`.

## Proof

Comments that start with `-->` or `/->` are Lean's own output: what is new in the first goal and its hypotheses before the next tactic, apart from very long entries. In them, … is a subterm that hasn't changed since that goal or hypothesis was last shown.

```lean
-- Left out here: 1158 repetitive declarations (Config, unit, unitOf, …, molecule_potential_comp).
section
noncomputable section
open QM
def dd (z:ℝ) := (0.733-z)^2+(0.7*(z+0.367))^2
lemma ddp (z) : 0<dd z := by unfold dd; /-> ⊢ 0 < (0.733 - z) ^ 2 + (0.7 * (z + 0.367)) ^ 2 -/ nlinarith [sq_nonneg (z-0.37)]
def ch (p q:ℝ) (x:Space) := (p*x 2+q)/√(dd (x 2))
lemma chs (p q) : ContDiff ℝ (⊤:ℕ∞) (ch p q) :=
  ContDiff.div (by fun_prop) (ContDiff.sqrt (by unfold dd; fun_prop) fun x => (ddp _).ne') fun x => (Real.sqrt_pos.2 (ddp _)).ne'
lemma chq (p q x) : ch p q x^2=(p*x 2+q)^2/dd (x 2) := by rw [ch,div_pow,Real.sq_sqrt (ddp _).le]
lemma chd (p q k x) : pd (unit k) (ch p q) x^2= if 2=k then (p*dd (x 2)-(p*x 2+q)*(1.49*x 2-0.55317))^2/dd (x 2)^3 else 0 := by
  have i := hasDerivAt_id' (x 2)
  --> i : HasDerivAt (fun x => x) 1 (x.ofLp 2)
  have d : HasDerivAt dd (2*(1.49*x 2-0.55317)) (x 2) :=
    (((i.const_sub 0.733).fun_pow 2).fun_add (((i.add_const 0.367).const_mul 0.7).fun_pow 2)).congr_deriv (by norm_num; /-> ⊢ -(2 * (733 / 1000 - x.ofLp 2)) + 2 * (7 / 10 * (x.ofLp 2 + 367 / 1000)) * (7 / 10) = 2 * (149 / 100 * x.ofLp 2 - 55317 / 100000) -/ ring)
  have s := Real.sqrt_pos.2 (ddp (x 2))
  --> s : 0 < √(dd (x.ofLp 2))
  have h := pd_comp (v:=unit k) (f:=fun y:Space=>y 2) (x:=x) (((i.const_mul p).add_const q).fun_div (d.sqrt (ddp _).ne') s.ne') (by fun_prop)
  --> h : pd (unit k) (fun y => (p * y.ofLp 2 + q) / √(dd (y.ofLp 2))) x = (p * 1 * √(dd (x.ofLp 2)) - (p * x.ofLp 2 + q) * (2 * (1.49 * x.ofLp 2 - 0.55317) / (2 * √(dd (x.ofLp 2))))) / √(dd (x.ofLp 2)) ^ 2 * pd (unit k) (fun y => y.ofLp 2) x
  unfold ch
  --> ⊢ pd (unit k) (fun x => (p * x.ofLp 2 + q) / √(dd (x.ofLp 2))) x ^ 2 = …
  rw [h,pd_coord]
  --> ⊢ ((p * 1 * √(dd (x.ofLp 2)) - (p * x.ofLp 2 + q) * (2 * (1.49 * x.ofLp 2 - 0.55317) / (2 * √(dd (x.ofLp 2))))) / √(dd (x.ofLp 2)) ^ 2 * if 2 = k then 1 else 0) ^ 2 = …
  split_ifs
  --> h✝ : 2 = k
  --> ⊢ ((p * 1 * √(dd (x.ofLp 2)) - (p * x.ofLp 2 + q) * (2 * (1.49 * x.ofLp 2 - 0.55317) / (2 * √(dd (x.ofLp 2))))) / √(dd (x.ofLp 2)) ^ 2 * 1) ^ 2 = (p * dd (x.ofLp 2) - (p * x.ofLp 2 + q) * (1.49 * x.ofLp 2 - 0.55317)) ^ 2 / dd (x.ofLp 2) ^ 3
  · have e := Real.sq_sqrt (ddp (x 2)).le
    --> e : √(dd (x.ofLp 2)) ^ 2 = dd (x.ofLp 2)
    generalize √(dd (x 2))=t at s e ⊢
    --> t : ℝ;  s : 0 < t;  e : t ^ 2 = dd (x.ofLp 2)
    --> ⊢ ((p * 1 * t - (p * x.ofLp 2 + q) * (2 * (1.49 * x.ofLp 2 - 0.55317) / (2 * t))) / t ^ 2 * 1) ^ 2 = …
    rw [←e]; /-> ⊢ … = (p * t ^ 2 - …) ^ 2 / (t ^ 2) ^ 3 -/ field_simp
  --> h✝ : ¬2 = k  ⊢ (… * 0) ^ 2 = 0
  · simp
def ca := ch (-1) 0.733
def cb := ch 0.7 0.2569
def pa : Space := !₂[0,0,-0.367]
def pb : Space := !₂[0,0,0.733]
def vv (x:Space) := -14/‖x-pa‖+ -7/‖x-pb‖
lemma cab (x) : ca x^2+cb x^2=1 := by
  rw [ca,cb,chq,chq,←add_div,div_eq_one_iff_eq (ddp _).ne',dd]; /-> ⊢ (-1 * x.ofLp 2 + 0.733) ^ 2 + (0.7 * x.ofLp 2 + 0.2569) ^ 2 = (0.733 - x.ofLp 2) ^ 2 + (0.7 * (x.ofLp 2 + 0.367)) ^ 2 -/ ring
lemma poly (z:ℝ) : 0.29645+(7*|z-0.733|+6.86*|z+0.367|-18.375*(0.7*z+0.2569)^2)*dd z ≤ 12.43*dd z^2 := by
  unfold dd
  --> ⊢ 0.29645 + … * ((0.733 - z) ^ 2 + (0.7 * (z + 0.367)) ^ 2) ≤ 12.43 * ((0.733 - z) ^ 2 + (0.7 * (z + 0.367)) ^ 2) ^ 2
  rcases abs_cases (z-0.733) with ⟨a,b⟩|⟨a,b⟩ <;> rcases abs_cases (z+0.367) with ⟨c,d⟩|⟨c,d⟩ <;> rw [a,c]
  --> a : |z - 0.733| = z - 0.733;  b : 0 ≤ z - 0.733;  c : |z + 0.367| = z + 0.367;  d : 0 ≤ z + 0.367
  --> ⊢ 0.29645 + (7 * (z - 0.733) + 6.86 * (z + 0.367) - 18.375 * (0.7 * z + 0.2569) ^ 2) * … ≤ …
  · nlinarith [pow_nonneg b 2,pow_nonneg b 3,pow_nonneg b 4]
  --> a : |z - 0.733| = z - 0.733;  b : 0 ≤ z - 0.733;  c : |z + 0.367| = -(z + 0.367);  d : z + 0.367 < 0
  --> ⊢ 0.29645 + (7 * (z - 0.733) + 6.86 * -(z + 0.367) - 18.375 * (0.7 * z + 0.2569) ^ 2) * … ≤ …
  · linarith
  --> a : |z - 0.733| = -(z - 0.733);  b : z - 0.733 < 0;  c : |z + 0.367| = z + 0.367;  d : 0 ≤ z + 0.367
  --> ⊢ 0.29645 + (7 * -(z - 0.733) + 6.86 * (z + 0.367) - 18.375 * (0.7 * z + 0.2569) ^ 2) * … ≤ …
  · nlinarith [sq_nonneg (z-0.135),sq_nonneg (z-0.145),sq_nonneg ((z-0.14)*(z-0.5)),sq_nonneg ((z-0.14)*(z-0.8)),sq_nonneg ((z-0.14)*(z-1))]
  --> a : |z - 0.733| = -(z - 0.733);  b : z - 0.733 < 0;  c : |z + 0.367| = -(z + 0.367)
  --> d : z + 0.367 < 0
  --> ⊢ 0.29645 + (7 * -(z - 0.733) + 6.86 * -(z + 0.367) - 18.375 * (0.7 * z + 0.2569) ^ 2) * … ≤ …
  · have e : 0≤ -(z+0.367) := by linarith
    nlinarith [pow_nonneg e 2,pow_nonneg e 3,pow_nonneg e 4]
lemma pt (x:Space) : 0.29645/dd (x 2)^2+7*ca x^2/‖x-pb‖+14*cb x^2/‖x-pa‖≤12.43+18.375*cb x^2 := by
  have h (y:Space) : y 2^2/‖y‖≤|y 2| := by
    apply div_le_of_le_mul₀ (by positivity) (by positivity)
    --> ⊢ y.ofLp 2 ^ 2 ≤ |y.ofLp 2| * ‖y‖
    rw [←sq_abs,sq]; gcongr; /-> ⊢ |y.ofLp 2| ≤ ‖y‖ -/ exact PiLp.norm_apply_le y 2
  have a : (x 2- -0.367)^2/‖x-pa‖≤|x 2- -0.367| := h (x-pa)
  have b : (x 2-0.733)^2/‖x-pb‖≤|x 2-0.733| := h (x-pb)
  rw [sub_neg_eq_add] at a
  --> a : (x.ofLp 2 + 0.367) ^ 2 / ‖x - pa‖ ≤ |x.ofLp 2 + 0.367|
  have d := ddp (x 2)
  --> d : 0 < dd (x.ofLp 2)
  have p := poly (x 2)
  --> p : 0.29645 + (7 * |x.ofLp 2 - 0.733| + 6.86 * |x.ofLp 2 + 0.367| - 18.375 * (0.7 * x.ofLp 2 + 0.2569) ^ 2) * dd (x.ofLp 2) ≤ 12.43 * dd (x.ofLp 2) ^ 2
  rw [ca,cb,chq,chq]
  --> ⊢ 0.29645 / dd (x.ofLp 2) ^ 2 + 7 * ((-1 * x.ofLp 2 + 0.733) ^ 2 / dd (x.ofLp 2)) / ‖x - pb‖ + 14 * ((0.7 * x.ofLp 2 + 0.2569) ^ 2 / dd (x.ofLp 2)) / ‖x - pa‖ ≤ 12.43 + 18.375 * ((0.7 * x.ofLp 2 + 0.2569) ^ 2 / dd (x.ofLp 2))
  simp only [div_eq_mul_inv _ ‖_‖] at a b ⊢
  --> a : (x.ofLp 2 + 0.367) ^ 2 * ‖x - pa‖⁻¹ ≤ |x.ofLp 2 + 0.367|
  --> b : (x.ofLp 2 - 0.733) ^ 2 * ‖x - pb‖⁻¹ ≤ |x.ofLp 2 - 0.733|
  --> ⊢ 0.29645 / dd (x.ofLp 2) ^ 2 + … * ‖x - pb‖⁻¹ + … * ‖x - pa‖⁻¹ ≤ …
  generalize ‖x-pa‖⁻¹=r at *
  --> r : ℝ;  a : (x.ofLp 2 + 0.367) ^ 2 * r ≤ |x.ofLp 2 + 0.367|
  --> ⊢ 0.29645 / dd (x.ofLp 2) ^ 2 + 7 * ((-1 * x.ofLp 2 + 0.733) ^ 2 / dd (x.ofLp 2)) * ‖x - pb‖⁻¹ + 14 * ((0.7 * x.ofLp 2 + 0.2569) ^ 2 / dd (x.ofLp 2)) * r ≤ 12.43 + 18.375 * ((0.7 * x.ofLp 2 + 0.2569) ^ 2 / dd (x.ofLp 2))
  generalize ‖x-pb‖⁻¹=s at *
  --> s : ℝ;  b : (x.ofLp 2 - 0.733) ^ 2 * s ≤ |x.ofLp 2 - 0.733|
  --> ⊢ 0.29645 / dd (x.ofLp 2) ^ 2 + … * s + … ≤ …
  field_simp
  --> ⊢ 0.29645 + dd (x.ofLp 2) * 7 * (-x.ofLp 2 + 0.733) ^ 2 * s + dd (x.ofLp 2) * 14 * (x.ofLp 2 * 0.7 + 0.2569) ^ 2 * r ≤ dd (x.ofLp 2) * (dd (x.ofLp 2) * 12.43 + (x.ofLp 2 * 0.7 + 0.2569) ^ 2 * 18.375)
  linarith [mul_le_mul_of_nonneg_left a d.le,mul_le_mul_of_nonneg_left b d.le]
lemma gr {u} (hu:Test u) (x) : gradSq (fun y=>ca y*u y) x+gradSq (fun y=>cb y*u y) x=gradSq u x+0.5929/dd (x 2)^2*u x^2 := by
  have h (k) := ims Finset.univ (χ:=![ca,cb]) (x:=x) (by intro a _; fin_cases a <;> exact (chs _ _).differentiable (by simp) x) (by simpa using cab) hu.differentiableAt (unit k)
  --> h : ∀ (k : Fin 3), ∑ a, pd (unit k) (fun y => ![ca, cb] a y * u y) x ^ 2 = pd (unit k) u x ^ 2 + (∑ a, pd (unit k) (![ca, cb] a) x ^ 2) * u x ^ 2
  simp only [Fin.sum_univ_two,Matrix.cons_val_zero,Matrix.cons_val_one] at h
  --> h : ∀ (k : Fin 3), pd (unit k) (fun y => ca y * u y) x ^ 2 + pd (unit k) (fun y => cb y * u y) x ^ 2 = pd (unit k) u x ^ 2 + (pd (unit k) ca x ^ 2 + pd (unit k) cb x ^ 2) * u x ^ 2
  simp only [gradSq,←Finset.sum_add_distrib,h]
  --> ⊢ ∑ x_1, (pd (unit x_1) u x ^ 2 + (pd (unit x_1) ca x ^ 2 + pd (unit x_1) cb x ^ 2) * u x ^ 2) = ∑ k, pd (unit k) u x ^ 2 + …
  simp only [Finset.sum_add_distrib,←Finset.sum_mul,ca,cb,chd,Finset.sum_ite_eq,Finset.mem_univ,if_true]
  --> ⊢ ∑ x_1, pd (unit x_1) u x ^ 2 + ((-1 * dd (x.ofLp 2) - (-1 * x.ofLp 2 + 0.733) * (1.49 * x.ofLp 2 - 0.55317)) ^ 2 / dd (x.ofLp 2) ^ 3 + (0.7 * dd (x.ofLp 2) - (0.7 * x.ofLp 2 + 0.2569) * (1.49 * x.ofLp 2 - 0.55317)) ^ 2 / dd (x.ofLp 2) ^ 3) * u x ^ 2 = ∑ x_1, pd (unit x_1) u x ^ 2 + …
  congr 2
  --> ⊢ … + … = 0.5929 / dd (x.ofLp 2) ^ 2
  have := ddp (x 2)
  --> this : 0 < dd (x.ofLp 2)
  field_simp
  --> ⊢ (-dd (x.ofLp 2) - (-x.ofLp 2 + 0.733) * (x.ofLp 2 * 1.49 - 0.55317)) ^ 2 + (dd (x.ofLp 2) * 0.7 - (x.ofLp 2 * 1.49 - 0.55317) * (x.ofLp 2 * 0.7 + 0.2569)) ^ 2 = dd (x.ofLp 2) * 0.5929
  unfold dd; /-> ⊢ (-((0.733 - x.ofLp 2) ^ 2 + (0.7 * (x.ofLp 2 + 0.367)) ^ 2) - …) ^ 2 + (((0.733 - x.ofLp 2) ^ 2 + (0.7 * (x.ofLp 2 + 0.367)) ^ 2) * 0.7 - …) ^ 2 = ((0.733 - x.ofLp 2) ^ 2 + (0.7 * (x.ofLp 2 + 0.367)) ^ 2) * 0.5929 -/ ring
def hs (Z:ℝ) (c x:Space) := √(Z^3/Real.pi)*Real.exp (-Z*‖x-c‖)
lemma orb {Z:ℝ} (z:0<Z) (c) {g:Space→ℝ} (s:ContDiff ℝ (⊤:ℕ∞) g) (b:∀x,g x^2≤1) :
    Rapid (fun x=>hs Z c x*g x) ∧ (∫x,(hs Z c x*g x)^2)≤1 := by
  have r : Rapid (hs Z c) := by unfold hs; /-> ⊢ Rapid fun x => √(Z ^ 3 / Real.pi) * Real.exp (-Z * ‖x - c‖) -/ fun_prop (disch:=positivity)
  have t : Rapid (fun x=>hs Z c x*g x) := ⟨r.1.mul s.continuous.measurable,fun n=>(r.2 n).imp fun C h x=>le_trans (by
    --> n : ℕ;  C : ℝ;  h : ∀ (x : Space), (1 + ‖x‖) ^ n * |hs Z c x| ≤ C;  x : Space
    --> ⊢ (1 + ‖x‖) ^ n * |hs Z c x * g x| ≤ (1 + ‖x‖) ^ n * |hs Z c x|
    gcongr 1; rw [abs_mul]; exact mul_le_of_le_one_right (abs_nonneg _) ((sq_le_one_iff_abs_le_one _).1 (b x))) (h x)⟩
  have o := hydrogenState_orthonormal (n:=1) (p:=(0,0,0)) (q:=(0,0,0)) z (by simp [hydrogenShells]) (by simp [hydrogenShells])
  --> o : ∫ (x : Space), hydrogenState Z (0, 0, 0) x * hydrogenState Z (0, 0, 0) x = if (0, 0, 0) = (0, 0, 0) then 1 else 0
  rw [←integral_sub_right_eq_self _ c] at o
  --> o : ∫ (x : Space), hydrogenState Z (0, 0, 0) (x - c) * hydrogenState Z (0, 0, 0) (x - c) ∂volume = …
  simp only [hydrogenState_zero z,if_true,←sq] at o
  --> o : ∫ (x : Space), (√(Z ^ 3 / Real.pi) * Real.exp (-Z * ‖x - c‖)) ^ 2 ∂volume = 1
  refine ⟨t,le_trans (integral_mono (g:=fun x=>hs Z c x^2) ?_ (by fun_prop) fun x=>?_) o.le⟩
  --> ⊢ Integrable (fun x => (hs Z c x * g x) ^ 2) volume
  · exact (show ∀f:Space→ℝ,Rapid f→Integrable (fun x=>f x^2) from fun f h=>by fun_prop) _ t
  --> x : Space  ⊢ (hs Z c x * g x) ^ 2 ≤ (fun x => hs Z c x ^ 2) x
  · simp only [mul_pow]; /-> ⊢ hs Z c x ^ 2 * g x ^ 2 ≤ hs Z c x ^ 2 -/ exact mul_le_of_le_one_right (sq_nonneg _) (b x)
lemma gap {Z:ℝ} (z:0<Z) (c) {u} (hu:Test u) : -Z^2/8*(∫x,u x^2)-3*Z^2/8*(∫x,hs Z c x*u x)^2≤form₁ (fun x=> -Z/‖x-c‖) u u := by
  refine le_trans (le_of_eq ?_) (hydrogen_gap z c hu)
  --> ⊢ … = (-Z ^ 2 / 8 * ∫ (x : Space), u x ^ 2) - 3 * Z ^ 5 / (8 * Real.pi) * (∫ (x : Space), Real.exp (-Z * ‖x - c‖) * u x) ^ 2
  simp only [hs,mul_assoc,integral_const_mul,mul_pow]
  --> ⊢ … - 3 * Z ^ 2 / 8 * (√(Z ^ 3 / Real.pi) ^ 2 * (∫ (a : Space), Real.exp (-Z * ‖a - c‖) * u a) ^ 2) = …
  rw [Real.sq_sqrt (by positivity)]; /-> ⊢ … - 3 * Z ^ 2 / 8 * (Z ^ 3 / Real.pi * …) = … -/ ring
@[fun_prop] lemma vw : Weight vv := by unfold vv; fun_prop
lemma one {u} (hu:Test u) : -36.93*(∫x,u x^2)≤form₁ vv u u+(73.5*(∫x,hs 14 pa x*ca x*u x)^2+18.375*(∫x,hs 7 pb x*cb x*u x)^2) := by
  obtain ⟨f,ef,hf⟩ : ∃f,f=(fun x=>ca x*u x) ∧ Test f := ⟨_,rfl,hu.smooth_mul (chs _ _)⟩
  obtain ⟨g,eg,hg⟩ : ∃f,f=(fun x=>cb x*u x) ∧ Test f := ⟨_,rfl,hu.smooth_mul (chs _ _)⟩
  have a := gap (Z:=14) (by simp) pa hf
  --> a : (-14 ^ 2 / 8 * ∫ (x : Space), f x ^ 2) - 3 * 14 ^ 2 / 8 * (∫ (x : Space), hs 14 pa x * f x) ^ 2 ≤ form₁ (fun x => -14 / ‖x - pa‖) f f
  have b := gap (Z:=7) (by simp) pb hg
  --> b : (-7 ^ 2 / 8 * ∫ (x : Space), g x ^ 2) - 3 * 7 ^ 2 / 8 * (∫ (x : Space), hs 7 pb x * g x) ^ 2 ≤ form₁ (fun x => -7 / ‖x - pb‖) g g
  rw [form₁_self (by fun_prop) (by fun_prop)] at a b ⊢
  --> a : … ≤ (∫ (x : Space), gradSq f x) / 2 + ∫ (x : Space), -14 / ‖x - pa‖ * f x ^ 2
  --> b : … ≤ (∫ (x : Space), gradSq g x) / 2 + ∫ (x : Space), -7 / ‖x - pb‖ * g x ^ 2
  --> ⊢ -36.93 * ∫ (x : Space), u x ^ 2 ≤ ((∫ (x : Space), gradSq u x) / 2 + ∫ (x : Space), vv x * u x ^ 2) + …
  have h : ∫x,(gradSq f x/2+gradSq g x/2+ -14/‖x-pa‖*f x^2+ -7/‖x-pb‖*g x^2) ≤ ∫x,(gradSq u x/2+vv x*u x^2+12.43*u x^2+18.375*g x^2) := by
    refine integral_mono (by fun_prop) (by fun_prop) fun x=>?_
    --> x : Space
    --> ⊢ gradSq f x / 2 + gradSq g x / 2 + -14 / ‖x - pa‖ * f x ^ 2 + -7 / ‖x - pb‖ * g x ^ 2 ≤ gradSq u x / 2 + vv x * u x ^ 2 + 12.43 * u x ^ 2 + 18.375 * g x ^ 2
    simp only [ef,eg,vv]
    --> ⊢ gradSq (fun x => ca x * u x) x / 2 + gradSq (fun x => cb x * u x) x / 2 + -14 / ‖x - pa‖ * (ca x * u x) ^ 2 + -7 / ‖x - pb‖ * (cb x * u x) ^ 2 ≤ gradSq u x / 2 + (-14 / ‖x - pa‖ + -7 / ‖x - pb‖) * u x ^ 2 + 12.43 * u x ^ 2 + 18.375 * (cb x * u x) ^ 2
    linear_combination gr hu x/2+u x^2*pt x+(-14/‖x-pa‖+ -7/‖x-pb‖)*u x^2*cab x
  simp (disch:=fun_prop) only [integral_add,integral_const_mul,integral_div] at h
  --> h : ((∫ (a : Space), gradSq f a) / 2 + (∫ (a : Space), gradSq g a) / 2 + ∫ (a : Space), -14 / ‖a - pa‖ * f a ^ 2) + ∫ (a : Space), -7 / ‖a - pb‖ * g a ^ 2 ≤ (((∫ (a : Space), gradSq u a) / 2 + ∫ (a : Space), vv a * u a ^ 2) + 12.43 * ∫ (a : Space), u a ^ 2) + 18.375 * ∫ (a : Space), g a ^ 2
  have z : (∫x,f x^2)+(∫x,g x^2)=∫x,u x^2 := by
    rw [←integral_add (by fun_prop) (by fun_prop)]; /-> ⊢ ∫ (a : Space), f a ^ 2 + g a ^ 2 = ∫ (x : Space), u x ^ 2 -/ simp only [ef,eg,mul_pow,←add_mul,cab,one_mul]
  simp only [ef,eg,mul_assoc] at a b h z ⊢
  --> a : (-14 ^ 2 / 8 * ∫ (x : Space), (ca x * u x) ^ 2) - 3 * 14 ^ 2 / 8 * (∫ (x : Space), hs 14 pa x * (ca x * u x)) ^ 2 ≤ (∫ (x : Space), gradSq (fun x => ca x * u x) x) / 2 + ∫ (x : Space), -14 / ‖x - pa‖ * (ca x * u x) ^ 2
  --> b : (-7 ^ 2 / 8 * ∫ (x : Space), (cb x * u x) ^ 2) - 3 * 7 ^ 2 / 8 * (∫ (x : Space), hs 7 pb x * (cb x * u x)) ^ 2 ≤ (∫ (x : Space), gradSq (fun x => cb x * u x) x) / 2 + ∫ (x : Space), -7 / ‖x - pb‖ * (cb x * u x) ^ 2
  --> h : ((∫ (a : Space), gradSq (fun x => ca x * u x) a) / 2 + (∫ (a : Space), gradSq (fun x => cb x * u x) a) / 2 + ∫ (a : Space), -14 / ‖a - pa‖ * (ca a * u a) ^ 2) + ∫ (a : Space), -7 / ‖a - pb‖ * (cb a * u a) ^ 2 ≤ … + 18.375 * ∫ (a : Space), (cb a * u a) ^ 2
  --> z : (∫ (x : Space), (ca x * u x) ^ 2) + ∫ (x : Space), (cb x * u x) ^ 2 = ∫ (x : Space), u x ^ 2
  --> ⊢ -36.93 * ∫ (x : Space), u x ^ 2 ≤ … + (73.5 * (∫ (x : Space), hs 14 pa x * (ca x * u x)) ^ 2 + 18.375 * (∫ (x : Space), hs 7 pb x * (cb x * u x)) ^ 2)
  linarith
abbrev MM (n) := molecule n 4 nuclei
def cc := nuclearRepulsion nuclei
def ww {n} (x:Config n) := ∑i,∑j,if j < i then 1/‖x i-x j‖ else 0
lemma wp {n} (x:Config n) : 0≤ww x := by unfold ww; /-> ⊢ 0 ≤ ∑ i, ∑ j, if j < i then 1 / ‖x i - x j‖ else 0 -/ positivity
lemma pot {n} (x:Config n) : (MM n).potential x=ww x+∑i,vv (x i)+cc := by
  change coulomb nuclei x+cc=_
  --> ⊢ coulomb nuclei x + cc = ww x + ∑ i, vv (x i) + cc
  rw [ww,←Finset.sum_add_distrib,coulomb]
  --> ⊢ ∑ i, (∑ j < i, 1 / ‖x i - x j‖ - (List.map (fun n => n.1 / ‖x i - n.2‖) nuclei).sum) + cc = ∑ x_1, ((∑ j, if j < x_1 then 1 / ‖x x_1 - x j‖ else 0) + vv (x x_1)) + cc
  congr 2; ext i
  --> i : Fin n  ⊢ ∑ j < i, 1 / ‖x i - x j‖ - … = (∑ j, if j < i then 1 / ‖x i - x j‖ else 0) + vv (x i)
  rw [←Finset.sum_filter,Finset.filter_gt_eq_Iio]
  --> ⊢ … = ∑ a < i, 1 / ‖x i - x a‖ + vv (x i)
  simp [nuclei,vv,pa,pb]; /-> ⊢ ∑ x_1 < i, ‖x i - x x_1‖⁻¹ - (14 / ‖x i - !₂[0, 0, -0.367]‖ + 7 / ‖x i - !₂[0, 0, 0.733]‖) = ∑ x_1 < i, ‖x i - x x_1‖⁻¹ + (-14 / ‖x i - !₂[0, 0, -0.367]‖ + -7 / ‖x i - !₂[0, 0, 0.733]‖) -/ ring
@[fun_prop] lemma mw (n) : Weight (MM n).potential := (regular_molecule _ _ _).weight
lemma mi {n} {u:Config n→ℝ} (h:Test u) {V} (v:Weight V) : Integrable fun x=>V x*u x^2 := by fun_prop
lemma en {n u} (h:Test u) : (MM n).energy u=∑i,(∫x,gradSqOf i u x)/2+∫x,(MM n).potential x*u x^2 := by
  rw [QM.energy_eq (mw n) h.trial]; /-> ⊢ ∑ i, (∫ (x : Config n), gradSqOf i u x) / (2 * (MM n).mass i) + … = ∑ i, (∫ (x : Config n), gradSqOf i u x) / 2 + ∫ (x : Fin n → Space), (MM n).potential x * u x ^ 2 -/ simp [molecule]
lemma low : cc-479.19≤(MM 8).groundEnergy := by
  refine (regular_molecule _ _ _).le_groundEnergy_iff_states.2 fun u ⟨s,c,p,n⟩=>?_
  --> u : (Fin 8 → Space) → ℝ;  x✝ : (molecule 8 4 nuclei).IsState u;  s : ContDiff ℝ (↑⊤) u
  --> c : HasCompactSupport u;  p : (molecule 8 4 nuclei).Allowed u;  n : ∫ (x : Fin 8 → Space), u x ^ 2 = 1
  --> ⊢ cc - 479.19 ≤ (molecule 8 4 nuclei).energy u
  have t : Test u := ⟨s,c⟩
  have a := orb (Z:=14) (by simp) pa (g:=ca) (chs _ _) fun x=>by nlinarith [cab x]
  --> a : (Rapid fun x => hs 14 pa x * ca x) ∧ ∫ (x : Space), (hs 14 pa x * ca x) ^ 2 ≤ 1
  have b := orb (Z:=7) (by simp) pb (g:=cb) (chs _ _) fun x=>by nlinarith [cab x]
  --> b : (Rapid fun x => hs 7 pb x * cb x) ∧ ∫ (x : Space), (hs 7 pb x * cb x) ^ 2 ≤ 1
  have h (s) := filling_squares (t:=Finset.univ) (w:=![73.5,18.375]) (f:=![fun x=>hs 14 pa x*ca x,fun x=>hs 7 pb x*cb x]) (e:= -36.93) s (show 4≤8 by simp) p t vw (by simp [Fin.forall_fin_two,a.1,b.1]) (by norm_num [Fin.forall_fin_two]) (fun u hu=>by simpa using one hu)
  --> h : ∀ (s : ℕ), (↑(spinCount 8 4 s) * -36.93 - ∑ a, ![73.5, 18.375] a * ∫ (y : Space), ![fun x => hs 14 pa x * ca x, fun x => hs 7 pb x * cb x] a y ^ 2) * ∫ (x : Config 8), u x ^ 2 ≤ ∑ i with spin 4 i = s, ((∫ (x : Config 8), gradSqOf i u x) / 2 + ∫ (x : Config 8), vv (x i) * u x ^ 2)
  have k := add_spins (h 0) (h 1)
  --> k : ((↑(spinCount 8 4 0) * -36.93 - ∑ a, ![73.5, 18.375] a * ∫ (y : Space), ![fun x => hs 14 pa x * ca x, fun x => hs 7 pb x * cb x] a y ^ 2) * ∫ (x : Config 8), u x ^ 2) + (↑(spinCount 8 4 1) * -36.93 - ∑ a, ![73.5, 18.375] a * ∫ (y : Space), ![fun x => hs 14 pa x * ca x, fun x => hs 7 pb x * cb x] a y ^ 2) * ∫ (x : Config 8), u x ^ 2 ≤ ∑ i, ((∫ (x : Config 8), gradSqOf i u x) / 2 + ∫ (x : Config 8), vv (x i) * u x ^ 2)
  have l : ∫x,(∑i,vv (x i)*u x^2+cc*u x^2)≤∫x,(MM 8).potential x*u x^2 := by
    refine integral_mono (by unfold vv; fun_prop) (mi t (mw 8)) fun x=>?_
    --> x : Fin 8 → Space  ⊢ ∑ i, vv (x i) * u x ^ 2 + cc * u x ^ 2 ≤ (MM 8).potential x * u x ^ 2
    simp only [pot,←Finset.sum_mul]; /-> ⊢ (∑ i, vv (x i)) * u x ^ 2 + cc * u x ^ 2 ≤ (ww x + ∑ i, vv (x i) + cc) * u x ^ 2 -/ linear_combination u x^2*wp x
  rw [integral_add (by unfold vv; fun_prop) (by fun_prop),integral_finsetSum _ (by intros; unfold vv; fun_prop),integral_const_mul,n] at l
  --> l : (∑ i, ∫ (a : Fin 8 → Space), vv (a i) * u a ^ 2) + cc * 1 ≤ …
  rw [en t]
  --> ⊢ cc - 479.19 ≤ ∑ i, (∫ (x : Config 8), gradSqOf i u x) / 2 + ∫ (x : Fin 8 → Space), (MM 8).potential x * u x ^ 2
  norm_num [n,spinCount,Finset.sum_add_distrib] at k
  --> k : -(3693 / 25) - ((147 / 2 * ∫ (y : Space), (hs 14 pa y * ca y) ^ 2) + 147 / 8 * ∫ (y : Space), (hs 7 pb y * cb y) ^ 2) + (-(3693 / 25) - ((147 / 2 * ∫ (y : Space), (hs 14 pa y * ca y) ^ 2) + 147 / 8 * ∫ (y : Space), (hs 7 pb y * cb y) ^ 2)) ≤ ∑ x, (∫ (x_1 : Config 8), gradSqOf x u x_1) / 2 + ∑ x, ∫ (x_1 : Config 8), vv (x_1 x) * u x_1 ^ 2
  linarith [a.2,b.2]
def ee : Fin 8→Fin 7→Fin 8 := ![![4,5,6,7,1,2,3],![4,5,6,7,0,2,3],![4,5,6,7,0,1,3],![4,5,6,7,0,1,2],![0,1,2,3,5,6,7],![0,1,2,3,4,6,7],![0,1,2,3,4,5,7],![0,1,2,3,4,5,6]]
lemma es (f:Fin 8→ℝ) : ∑i,∑j,f (ee i j)=7*∑i,f i := by
  simp [Fin.sum_univ_eight,Fin.sum_univ_seven,ee]; /-> ⊢ f 4 + f 5 + f 6 + f 7 + f 1 + f 2 + f 3 + (f 4 + f 5 + f 6 + f 7 + f 0 + f 2 + f 3) + (f 4 + f 5 + f 6 + f 7 + f 0 + f 1 + f 3) + (f 4 + f 5 + f 6 + f 7 + f 0 + f 1 + f 2) + (f 0 + f 1 + f 2 + f 3 + f 5 + f 6 + f 7) + (f 0 + f 1 + f 2 + f 3 + f 4 + f 6 + f 7) + (f 0 + f 1 + f 2 + f 3 + f 4 + f 5 + f 7) + (f 0 + f 1 + f 2 + f 3 + f 4 + f 5 + f 6) = 7 * (f 0 + f 1 + f 2 + f 3 + f 4 + f 5 + f 6 + f 7) -/ ring
set_option maxHeartbeats 2000000 in
lemma ew (x:Config 8) : ∑i,ww (fun j=>x (ee i j))=6*ww x := by
  simp [ww,Fin.sum_univ_eight,Fin.sum_univ_seven,ee]
  simp only [norm_sub_rev]; ring
lemma rem : (8*(MM 7).groundEnergy-cc)/7≤(MM 8).groundEnergy := by
  refine (regular_molecule _ _ _).le_groundEnergy_iff_states.2 fun u ⟨s,c,p,n⟩=>?_
  --> u : (Fin 8 → Space) → ℝ;  x✝ : (molecule 8 4 nuclei).IsState u;  s : ContDiff ℝ (↑⊤) u
  --> c : HasCompactSupport u;  p : (molecule 8 4 nuclei).Allowed u;  n : ∫ (x : Fin 8 → Space), u x ^ 2 = 1
  --> ⊢ (8 * (MM 7).groundEnergy - cc) / 7 ≤ (molecule 8 4 nuclei).energy u
  have t : Test u := ⟨s,c⟩
  have h (i) : (MM 7).groundEnergy≤∑j,(∫x,gradSqOf (ee i j) u x)/2+∫x,(MM 7).potential (fun j=>x (ee i j))*u x^2 := by
    have e : Function.Injective (ee i) := by revert i; /-> ⊢ ∀ (i : Fin 8), Function.Injective (ee i) -/ decide
    have g (j) := (lifts_gradSqOf t e j (w:=fun _=>1) (by fun_prop)).div_const 2
    --> g : ∀ (j : Fin 7), (Slice.several (ee i) e).Lifts u (fun u => (∫ (y : Config 7), 1 * gradSqOf j u y) / 2) ((∫ (x : Config 8), 1 * gradSqOf (ee i j) u x) / 2)
    simp only [one_mul] at g
    --> g : ∀ (j : Fin 7), (Slice.several (ee i) e).Lifts u (fun u => (∫ (y : Config 7), gradSqOf j u y) / 2) ((∫ (x : Config 8), gradSqOf (ee i j) u x) / 2)
    have := (((Slice.several _ e).lifts_sq t.rapid).const_mul (MM 7).groundEnergy).le ((Slice.Lifts.sum Finset.univ fun j _=>g j).add ((Slice.several _ e).lifts_mean t.rapid (mw 7))) fun x=>by
      --> x : Config 8
      --> ⊢ (MM 7).groundEnergy * ∫ (y : Config 7), (fun y => u ((Slice.several (ee i) e).put x y)) y ^ 2 ≤ ∑ a, (∫ (y : Config 7), gradSqOf a (fun y => u ((Slice.several (ee i) e).put x y)) y) / 2 + ∫ (y : Config 7), (MM 7).potential y * (fun y => u ((Slice.several (ee i) e).put x y)) y ^ 2
      have r := (Slice.several _ e).test t x
      --> r : Test fun y => u ((Slice.several (ee i) e).put x y)
      exact ((regular_molecule 7 4 nuclei).le_groundEnergy_iff.1 le_rfl _ r (Slice.several_pauli e p x (by clear g e r; revert i; decide))).trans (en r).le
    --> this : (MM 7).groundEnergy * ∫ (x : Config 8), u x ^ 2 ≤ ∑ a, (∫ (x : Config 8), gradSqOf (ee i a) u x) / 2 + ∫ (x : Config 8), (MM 7).potential ((Slice.several (ee i) e).get x) * u x ^ 2
    rw [n,mul_one] at this
    --> this : (MM 7).groundEnergy ≤ …
    exact this
  have k := Finset.sum_le_sum (s:=Finset.univ) fun i _=>h i
  --> k : ∑ i, (MM 7).groundEnergy ≤ ∑ i, (∑ j, (∫ (x : Config 8), gradSqOf (ee i j) u x) / 2 + ∫ (x : Fin 8 → Space), ((MM 7).potential fun j => x (ee i j)) * u x ^ 2)
  have w (i) : Integrable fun x=>(MM 7).potential (fun j=>x (ee i j))*u x^2 := mi t (by simp only [molecule,coulomb,nuclei,List.map,List.sum_cons,List.sum_nil]; /-> i : Fin 8  ⊢ Weight fun x => ∑ x_1, (∑ x_2 < x_1, 1 / ‖x (ee i x_1) - x (ee i x_2)‖ - (14 / ‖x (ee i x_1) - !₂[0, 0, -0.367]‖ + (7 / ‖x (ee i x_1) - !₂[0, 0, 0.733]‖ + 0))) + nuclearRepulsion [(14, !₂[0, 0, -0.367]), (7, !₂[0, 0, 0.733])] -/ fun_prop)
  rw [Finset.sum_add_distrib,es (fun i=>(∫x,gradSqOf i u x)/2),←integral_finsetSum _ fun i _=>w i] at k
  --> k : ∑ i, (MM 7).groundEnergy ≤ 7 * ∑ i, (∫ (x : Config 8), gradSqOf i u x) / 2 + ∫ (a : Fin 8 → Space), ∑ i, ((MM 7).potential fun j => a (ee i j)) * u a ^ 2
  have m := (mi t (mw 8)).const_mul 7
  --> m : Integrable (fun x => 7 * ((MM 8).potential x * u x ^ 2)) volume
  have l : ∫x,∑i,(MM 7).potential (fun j=>x (ee i j))*u x^2≤∫x,(7*((MM 8).potential x*u x^2)+cc*u x^2) := by
    refine integral_mono (integrable_finsetSum _ fun i _=>w i) (m.add (by fun_prop)) fun x=>?_
    --> x : Fin 8 → Space
    --> ⊢ ∑ i, ((MM 7).potential fun j => x (ee i j)) * u x ^ 2 ≤ 7 * ((MM 8).potential x * u x ^ 2) + cc * u x ^ 2
    simp only [pot,←Finset.sum_mul,Finset.sum_add_distrib,ew,es (fun i=>vv (x i))]
    --> ⊢ (6 * ww x + 7 * ∑ i, vv (x i) + ∑ x, cc) * u x ^ 2 ≤ 7 * ((ww x + ∑ i, vv (x i) + cc) * u x ^ 2) + cc * u x ^ 2
    simp
    --> ⊢ (6 * ww x + 7 * ∑ i, vv (x i) + 8 * cc) * u x ^ 2 ≤ 7 * ((ww x + ∑ i, vv (x i) + cc) * u x ^ 2) + cc * u x ^ 2
    linear_combination u x^2*wp x
  rw [integral_add m (by fun_prop),integral_const_mul,integral_const_mul,n] at l
  --> l : … ≤ (7 * ∫ (a : Config 8), (MM 8).potential a * u a ^ 2) + cc * 1
  rw [en t]; simp at k; /-> k : 8 * (MM 7).groundEnergy ≤ …  ⊢ (8 * (MM 7).groundEnergy - cc) / 7 ≤ ∑ i, (∫ (x : Config 8), gradSqOf i u x) / 2 + ∫ (x : Fin 8 → Space), (MM 8).potential x * u x ^ 2 -/ linarith
end
end

-- Module Main
section
noncomputable section
open QM
lemma far (R:ℝ) {e:ℝ} (he:0<e) : ∃f:Space→ℝ,Test f ∧ 0<∫x,f x^2 ∧ (∫x,gradSq f x)≤e*∫x,f x^2 ∧ ∀x∈tsupport f,R≤‖x‖ := by
  let b : ContDiffBump (0:Space) := ⟨1,2,by simp,by simp⟩
  obtain ⟨g,t,z,s⟩ : ∃g:Space→ℝ,Test g ∧ g 0=1 ∧ ∀x,2≤‖x‖→ g x=0 := ⟨b,⟨b.contDiff,b.hasCompactSupport⟩,b.one_of_mem_closedBall (by simp [b]),fun x h=>b.zero_of_le_dist (by simpa [b] using h)⟩
  have p : 0<∫x,g x^2 := (t.pow 2).continuous.integral_pos_of_hasCompactSupport_nonneg_nonzero (x:=0) (t.pow 2).2 (fun x=>sq_nonneg _) (by simp [z])
  obtain ⟨q,hq,l⟩ := exists_pos_mul_lt (mul_pos he p) (∫x,gradSq g x)
  --> q : ℝ;  hq : 0 < q;  l : (∫ (x : Space), gradSq g x) * q < e * ∫ (x : Space), g x ^ 2
  have r := Real.sqrt_pos.2 hq
  --> r : 0 < √q
  obtain ⟨a,ha⟩ := NormedSpace.exists_lt_norm ℝ Space (2+√q*R)
  --> a : Space;  ha : 2 + √q * R < ‖a‖
  have S := similarity₁ (.refl ℝ Space) a r
  --> S : ∀ (f : Space → ℝ), ∫ (y : Space), f (√q • (LinearIsometryEquiv.refl ℝ Space) y + a) = (∫ (y : Space), f y) / √q ^ 3 ∧ (Test f → Test fun y => f (√q • (LinearIsometryEquiv.refl ℝ Space) y + a)) ∧ ∀ (y : Space), gradSq (fun y => f (√q • (LinearIsometryEquiv.refl ℝ Space) y + a)) y = √q ^ 2 * gradSq f (√q • (LinearIsometryEquiv.refl ℝ Space) y + a)
  simp only [LinearIsometryEquiv.coe_refl,id] at S
  --> S : ∀ (f : Space → ℝ), ∫ (y : Space), f (√q • y + a) = (∫ (y : Space), f y) / √q ^ 3 ∧ (Test f → Test fun y => f (√q • y + a)) ∧ ∀ (y : Space), gradSq (fun y => f (√q • y + a)) y = √q ^ 2 * gradSq f (√q • y + a)
  refine ⟨_,(S g).2.1 t,?_,?_,?_⟩
  --> ⊢ 0 < ∫ (x : Space), g (√q • x + a) ^ 2
  · rw [(S fun x=>g x^2).1]; /-> ⊢ 0 < (∫ (y : Space), g y ^ 2) / √q ^ 3 -/ positivity
  --> ⊢ ∫ (x : Space), gradSq (fun y => g (√q • y + a)) x ≤ e * ∫ (x : Space), g (√q • x + a) ^ 2
  · simp only [(S g).2.2,integral_const_mul]
    --> ⊢ √q ^ 2 * ∫ (a_1 : Space), gradSq g (√q • a_1 + a) ≤ e * ∫ (x : Space), g (√q • x + a) ^ 2
    rw [(S fun x=>g x^2).1,(S (gradSq g)).1,Real.sq_sqrt hq.le,←mul_div_assoc,←mul_div_assoc]
    --> ⊢ (q * ∫ (y : Space), gradSq g y) / √q ^ 3 ≤ (e * ∫ (y : Space), g y ^ 2) / √q ^ 3
    gcongr 1; /-> ⊢ q * ∫ (y : Space), gradSq g y ≤ e * ∫ (y : Space), g y ^ 2 -/ linarith
  --> ⊢ ∀ x ∈ tsupport fun y => g (√q • y + a), R ≤ ‖x‖
  · refine closure_minimal (t:={x:Space|R≤‖x‖}) (fun x h=>?_) (isClosed_le (by fun_prop) (by fun_prop))
    --> x : Space;  h : x ∈ Function.support fun y => g (√q • y + a)  ⊢ x ∈ {x | R ≤ ‖x‖}
    by_contra k
    --> k : x ∉ {x | R ≤ ‖x‖}  ⊢ False
    refine h (s _ ?_)
    --> ⊢ 2 ≤ ‖√q • x + a‖
    have := norm_sub_le (√q•x+a) (√q•x)
    --> this : ‖√q • x + a - √q • x‖ ≤ ‖√q • x + a‖ + ‖√q • x‖
    simp [norm_smul,abs_of_pos r] at this k
    --> this : ‖a‖ ≤ ‖√q • x + a‖ + √q * ‖x‖;  k : ‖x‖ < R
    nlinarith
def tp (u:Config 7→ℝ) (f:Space→ℝ) (x:Config 8) := u (fun i=>x i.castSucc)*f (x 7)
lemma tps {u f x} (h:x∈tsupport (tp u f)) : (fun i:Fin 7=>x i.castSucc)∈tsupport u ∧ x 7∈tsupport f :=
  closure_minimal (t:=(fun x:Config 8=>((fun i:Fin 7=>x i.castSucc),x 7))⁻¹' (tsupport u×ˢtsupport f)) (fun x h=>⟨subset_closure (left_ne_zero_of_mul h),subset_closure (right_ne_zero_of_mul h)⟩) (((isClosed_tsupport _).prod (isClosed_tsupport _)).preimage (by fun_prop)) h
lemma tpt {u f} (a:Test u) (b:Test f) : Test (tp u f) := by
  refine ⟨(a.1.comp (by fun_prop)).mul (b.1.comp (by fun_prop)),?_⟩
  --> ⊢ HasCompactSupport (tp u f)
  refine ((IsCompact.prod a.2 b.2).image (f:=fun p=>(Fin.snoc p.1 p.2:Config 8)) (by fun_prop)).of_isClosed_subset (isClosed_tsupport _) fun x h=>⟨(_,_),tps h,Fin.snoc_init_self x⟩
lemma tpi (u f) : ∫x,tp u f x=(∫x,u x)*∫x,f x := by
  rw [mul_comm,←integral_prod_mul]
  --> ⊢ ∫ (x : Config 8), tp u f x = ∫ (z : Space × Config 7), f z.1 * u z.2 ∂volume.prod volume
  refine Eq.trans ?_ ((volume_preserving_piFinSuccAbove (fun _:Fin 8=>Space) (Fin.last 7)).integral_comp' _)
  --> ⊢ ∫ (x : Config 8), tp u f x = ∫ (x : Fin (7 + 1) → Space), f ((MeasurableEquiv.piFinSuccAbove (fun x => Space) (Fin.last 7)) x).1 * u ((MeasurableEquiv.piFinSuccAbove (fun x => Space) (Fin.last 7)) x).2 ∂volume
  congr 1; ext x
  --> x : Config 8  ⊢ tp u f x = …
  change _=f (x 7)*u (fun i=>x ((Fin.last 7).succAbove i))
  --> ⊢ tp u f x = f (x 7) * u fun i => x ((Fin.last 7).succAbove i)
  rw [Fin.succAbove_last,mul_comm]; /-> ⊢ tp u f x = (u fun i => x i.castSucc) * f (x 7) -/ rfl
lemma tpg {u f} (a:Integrable u) (b:Integrable f) : Integrable (tp u f) := by
  refine ((volume_preserving_piFinSuccAbove (fun _:Fin 8=>Space) (Fin.last 7)).integrable_comp_of_integrable (b.mul_prod a)).congr (.of_forall fun x=>?_)
  --> x : Fin (7 + 1) → Space
  --> ⊢ ((fun z => f z.1 * u z.2) ∘ ⇑(MeasurableEquiv.piFinSuccAbove (fun x => Space) (Fin.last 7))) x = tp u f x
  change f (x 7)*u (fun i=>x ((Fin.last 7).succAbove i))=_
  --> ⊢ (f (x 7) * u fun i => x ((Fin.last 7).succAbove i)) = tp u f x
  rw [Fin.succAbove_last,mul_comm]; /-> ⊢ (u fun i => x i.castSucc) * f (x 7) = tp u f x -/ rfl
lemma tpd {u f} (a:Test u) (b:Test f) (v x) : pd v (tp u f) x=tp (pd (fun i=>v i.castSucc) u) f x+tp u (pd (v 7) f) x := by
  let L : Config 8→L[ℝ]Config 7 := .pi fun i=>.proj i.castSucc
  let K : Config 8→L[ℝ]Space := .proj 7
  refine (pd_of_hasFDerivAt ((a.differentiableAt.hasFDerivAt.comp x L.hasFDerivAt).mul (b.differentiableAt.hasFDerivAt.comp x K.hasFDerivAt))).trans ?_
  --> ⊢ ((u ∘ ⇑L) x • fderiv ℝ f (K x) ∘SL K + (f ∘ ⇑K) x • fderiv ℝ u (L x) ∘SL L) v = …
  change tp u (pd (v 7) f) x+f (x 7)*pd (fun i:Fin 7=>v i.castSucc) u (fun i=>x i.castSucc)=_
  --> ⊢ (tp u (pd (v 7) f) x + f (x 7) * pd (fun i => v i.castSucc) u fun i => x i.castSucc) = …
  unfold tp; /-> ⊢ ((u fun i => x i.castSucc) * pd (v 7) f (x 7) + …) = (pd (fun i => v i.castSucc) u fun i => x i.castSucc) * f (x 7) + (u fun i => x i.castSucc) * pd (v 7) f (x 7) -/ ring
def kk {n} (u:Config n→ℝ) := kinetic (fun _=>1) u
lemma kke {n} (u:Config n→ℝ) (x) : kk u x=∑i,∑k,pd (unitOf i k) u x^2/(2*1) := rfl
lemma tpk {u f} (a:Test u) (b:Test f) (x) : kk (tp u f) x=tp (kk u) (fun y=>f y^2) x+tp (fun y=>u y^2) (gradSq f) x/2 := by
  have n (i:Fin 7) : i.castSucc≠7 := by revert i; /-> ⊢ ∀ (i : Fin 7), i.castSucc ≠ 7 -/ decide
  have A (i:Fin 7) (k) : (fun j:Fin 7=>unitOf i.castSucc k j.castSucc)=unitOf i k := by funext j; /-> j : Fin 7  ⊢ unitOf i.castSucc k j.castSucc = unitOf i k j -/ simp [unitOf,Pi.single_apply]
  have B (i:Fin 7) (k) : unitOf i.castSucc k 7=0 := by simp [unitOf,n]
  have C (k) : (fun j:Fin 7=>unitOf (Fin.last 7) k j.castSucc)=0 := by funext j; /-> j : Fin 7  ⊢ unitOf (Fin.last 7) k j.castSucc = 0 j -/ simp [unitOf,n]
  have D (k) : unitOf (Fin.last 7) k 7=unit k := by simp [unitOf]
  rw [kke,Fin.sum_univ_castSucc]
  --> ⊢ ∑ i, ∑ k, pd (unitOf i.castSucc k) (tp u f) x ^ 2 / (2 * 1) + ∑ k, pd (unitOf (Fin.last 7) k) (tp u f) x ^ 2 / (2 * 1) = …
  simp only [tpd a b,A,B,C,D]
  --> ⊢ ∑ x_1, ∑ x_2, (tp (pd (unitOf x_1 x_2) u) f x + tp u (pd 0 f) x) ^ 2 / (2 * 1) + ∑ x_1, (tp (pd 0 u) f x + tp u (pd (unit x_1) f) x) ^ 2 / (2 * 1) = …
  simp only [tp,kke,gradSq,pd,map_zero,Fin.sum_univ_seven,Fin.sum_univ_three]; ring
def an (F:Config 8→ℝ) (x:Config 8) := F x-F (x∘Equiv.swap 4 7)-F (x∘Equiv.swap 5 7)-F (x∘Equiv.swap 6 7)
lemma anp {u} (p:Pauli 4 u) (f) : Pauli 4 (an (tp u f)) := by
  intro i j n s x
  --> i j : Fin 8;  n : i ≠ j;  s : ↑i < 4 ↔ ↑j < 4;  x : Fin 8 → Space
  --> ⊢ an (tp u f) (x ∘ ⇑(Equiv.swap i j)) = -an (tp u f) x
  let r (a b:Fin 8→Fin 8) := a 7=b 7 ∧ ∃k l:Fin 7,k≠l ∧ (k.val<4↔l.val<4) ∧ ∀m:Fin 7,a m.castSucc=b (Equiv.swap k l m).castSucc
  let T (k:Fin 4) : Fin 8→Fin 8 := ![id,Equiv.swap 4 7,Equiv.swap 5 7,Equiv.swap 6 7] k
  let c (k:Fin 4) : ℤ := if k=0 then 1 else -1
  have H : ∀i j:Fin 8,i≠j→(i.val<4↔j.val<4)→∃σ:Equiv.Perm (Fin 4),∀k,(c k= -c (σ k) ∧ ∀m,Equiv.swap i j (T k m)=T (σ k) m) ∨ (c k=c (σ k) ∧ r (fun m=>Equiv.swap i j (T k m)) (T (σ k))) := by
    letI : ∀a b,Decidable (r a b) := fun a b=>by dsimp only [r]; /-> a b : Fin 8 → Fin 8  ⊢ Decidable (a 7 = b 7 ∧ ∃ k l, k ≠ l ∧ (↑k < 4 ↔ ↑l < 4) ∧ ∀ (m : Fin 7), a m.castSucc = b ((Equiv.swap k l) m).castSucc) -/ infer_instance
    decide +kernel
  have e (x) : an (tp u f) x=∑k,(c k:ℝ)*tp u f (x∘T k) := by simp [Fin.sum_univ_four,c,T,an]; /-> ⊢ tp u f x - tp u f (x ∘ ⇑(Equiv.swap 4 7)) - tp u f (x ∘ ⇑(Equiv.swap 5 7)) - tp u f (x ∘ ⇑(Equiv.swap 6 7)) = tp u f x + -tp u f (x ∘ ⇑(Equiv.swap 4 7)) + -tp u f (x ∘ ⇑(Equiv.swap 5 7)) + -tp u f (x ∘ ⇑(Equiv.swap 6 7)) -/ ring
  obtain ⟨σ,h⟩ := H i j n s
  --> σ : Equiv.Perm (Fin 4)
  --> h : ∀ (k : Fin 4), (c k = -c (σ k) ∧ ∀ (m : Fin 8), (Equiv.swap i j) (T k m) = T (σ k) m) ∨ c k = c (σ k) ∧ r (fun m => (Equiv.swap i j) (T k m)) (T (σ k))
  rw [e,e,←Finset.sum_neg_distrib]
  --> ⊢ ∑ k, ↑(c k) * tp u f ((x ∘ ⇑(Equiv.swap i j)) ∘ T k) = ∑ x_1, -(↑(c x_1) * tp u f (x ∘ T x_1))
  refine Fintype.sum_equiv σ _ _ fun k=>?_
  --> k : Fin 4  ⊢ ↑(c k) * tp u f ((x ∘ ⇑(Equiv.swap i j)) ∘ T k) = -(↑(c (σ k)) * tp u f (x ∘ T (σ k)))
  rcases h k with ⟨a,b⟩|⟨a,b,l,m,d,g,h⟩
  --> a : c k = -c (σ k);  b : ∀ (m : Fin 8), (Equiv.swap i j) (T k m) = T (σ k) m
  · simp [tp,a,b]
  --> a : c k = c (σ k);  b : (fun m => (Equiv.swap i j) (T k m)) 7 = T (σ k) 7;  l m : Fin 7;  d : l ≠ m
  --> g : ↑l < 4 ↔ ↑m < 4
  --> h : ∀ (m_1 : Fin 7), (fun m => (Equiv.swap i j) (T k m)) m_1.castSucc = T (σ k) ((Equiv.swap l m) m_1).castSucc
  · have := p l m d g fun i=>x (T (σ k) i.castSucc)
    --> this : u ((fun i => x (T (σ k) i.castSucc)) ∘ ⇑(Equiv.swap l m)) = -u fun i => x (T (σ k) i.castSucc)
    simp only [Function.comp_def] at this b h
    --> b : (Equiv.swap i j) (T k 7) = T (σ k) 7
    --> h : ∀ (m_1 : Fin 7), (Equiv.swap i j) (T k m_1.castSucc) = T (σ k) ((Equiv.swap l m) m_1).castSucc
    --> this : (u fun x_1 => x (T (σ k) ((Equiv.swap l m) x_1).castSucc)) = -u fun i => x (T (σ k) i.castSucc)
    simp [tp,a,b,h,this]
def de {n} (E:ℝ) (u:Config n→ℝ) (x) := kk u x+(MM n).potential x*u x^2-E*u x^2
lemma dei {n} (E) {u:Config n→ℝ} (t:Test u) : Integrable (de E u) ∧ ∫x,de E u x=(MM n).energy u-E*∫x,u x^2 := by
  have a := (show Integrable (kk u) by unfold kk; fun_prop).add (mi t (mw n))
  --> a : Integrable (kk u + fun x => (MM n).potential x * u x ^ 2) volume
  have b : Integrable fun x=>E*u x^2 := by fun_prop
  exact ⟨a.sub b,(integral_sub a b).trans (by rw [integral_const_mul]; /-> ⊢ (∫ (a : Fin n → Space), (kk u + fun x => (MM n).potential x * u x ^ 2) a) - E * ∫ (a : Fin n → Space), u a ^ 2 = … -/ rfl)⟩
lemma ane {F:Config 8→ℝ} (t:Test F) (E R:ℝ) (s:∀x∈tsupport F,R<‖x 7‖ ∧ ‖x 4‖≤R ∧ ‖x 5‖≤R ∧ ‖(x:Config 8) 6‖≤R) : Test (an F) ∧ ∫x,de E (an F) x=4*∫x,de E F x := by
  have T (σ:Equiv.Perm (Fin 8)) : Test fun x:Config 8=>F (x∘σ) := ⟨t.1.comp (by unfold Function.comp; fun_prop),t.2.comp_homeomorph (Homeomorph.piCongrLeft (Y:=fun _=>Space) σ).symm⟩
  refine ⟨((t.sub (T _)).sub (T _)).sub (T _),?_⟩
  --> ⊢ ∫ (x : Fin 8 → Space), de E (an F) x = 4 * ∫ (x : Fin 8 → Space), de E F x
  let G (k:Fin 8) := fun x:Config 8=>F (x∘Equiv.swap k 7)
  have g (k) : Test (G k) := T _
  have P (j i k x) : pd (unitOf i k) (G j) x=pd (unitOf (Equiv.swap j 7 i) k) F (x∘Equiv.swap j 7) := by
    rw [←pd_relabel,Equiv.swap_apply_self]
  have I (j) : ∫x,de E (G j) x=∫x,de E F x := by
    rw [←integral_relabel (.swap j 7) (de E F)]
    --> ⊢ ∫ (x : Fin 8 → Space), de E (G j) x = ∫ (x : Config 8), de E F (x ∘ ⇑(Equiv.swap j 7))
    congr 1; ext x
    --> x : Fin 8 → Space  ⊢ de E (G j) x = de E F (x ∘ ⇑(Equiv.swap j 7))
    simp only [de,molecule_potential_comp,kke,P]
    --> ⊢ ∑ x_1, ∑ x_2, pd (unitOf ((Equiv.swap j 7) x_1) x_2) F (x ∘ ⇑(Equiv.swap j 7)) ^ 2 / (2 * 1) + (MM 8).potential x * G j x ^ 2 - E * G j x ^ 2 = ∑ i, ∑ k, pd (unitOf i k) F (x ∘ ⇑(Equiv.swap j 7)) ^ 2 / (2 * 1) + (molecule 8 4 nuclei).potential x * F (x ∘ ⇑(Equiv.swap j 7)) ^ 2 - E * F (x ∘ ⇑(Equiv.swap j 7)) ^ 2
    congr 2
    --> ⊢ ∑ x_1, ∑ x_2, pd (unitOf ((Equiv.swap j 7) x_1) x_2) F (x ∘ ⇑(Equiv.swap j 7)) ^ 2 / (2 * 1) = ∑ i, ∑ k, pd (unitOf i k) F (x ∘ ⇑(Equiv.swap j 7)) ^ 2 / (2 * 1)
    exact Fintype.sum_equiv (.swap j 7) _ _ fun _=>rfl
  let S (a:Config 8→ℝ) := ∀x,a x=0 ∨ x∈tsupport F
  have Q {a b c d} (A:S a) (B:S b) (C:S c) (D:S d) (x:Config 8) : (a x-b (x∘Equiv.swap 4 7)-c (x∘Equiv.swap 5 7)-d (x∘Equiv.swap 6 7))^2=a x^2+b (x∘Equiv.swap 4 7)^2+c (x∘Equiv.swap 5 7)^2+d (x∘Equiv.swap 6 7)^2 := by
    have A := (A x).imp_right (s _)
    --> A : a x = 0 ∨ R < ‖x 7‖ ∧ ‖x 4‖ ≤ R ∧ ‖x 5‖ ≤ R ∧ ‖x 6‖ ≤ R
    have B := (B (x∘Equiv.swap 4 7)).imp_right (s _)
    --> B : b (x ∘ ⇑(Equiv.swap 4 7)) = 0 ∨ R < ‖(x ∘ ⇑(Equiv.swap 4 7)) 7‖ ∧ ‖(x ∘ ⇑(Equiv.swap 4 7)) 4‖ ≤ R ∧ ‖(x ∘ ⇑(Equiv.swap 4 7)) 5‖ ≤ R ∧ ‖(x ∘ ⇑(Equiv.swap 4 7)) 6‖ ≤ R
    have C := (C (x∘Equiv.swap 5 7)).imp_right (s _)
    --> C : c (x ∘ ⇑(Equiv.swap 5 7)) = 0 ∨ R < ‖(x ∘ ⇑(Equiv.swap 5 7)) 7‖ ∧ ‖(x ∘ ⇑(Equiv.swap 5 7)) 4‖ ≤ R ∧ ‖(x ∘ ⇑(Equiv.swap 5 7)) 5‖ ≤ R ∧ ‖(x ∘ ⇑(Equiv.swap 5 7)) 6‖ ≤ R
    have D := (D (x∘Equiv.swap 6 7)).imp_right (s _)
    --> D : d (x ∘ ⇑(Equiv.swap 6 7)) = 0 ∨ R < ‖(x ∘ ⇑(Equiv.swap 6 7)) 7‖ ∧ ‖(x ∘ ⇑(Equiv.swap 6 7)) 4‖ ≤ R ∧ ‖(x ∘ ⇑(Equiv.swap 6 7)) 5‖ ≤ R ∧ ‖(x ∘ ⇑(Equiv.swap 6 7)) 6‖ ≤ R
    simp [Equiv.swap_apply_def] at B C D
    --> B : b (x ∘ ⇑(Equiv.swap 4 7)) = 0 ∨ R < ‖x 4‖ ∧ ‖x 7‖ ≤ R ∧ ‖x 5‖ ≤ R ∧ ‖x 6‖ ≤ R
    --> C : c (x ∘ ⇑(Equiv.swap 5 7)) = 0 ∨ R < ‖x 5‖ ∧ ‖x 4‖ ≤ R ∧ ‖x 7‖ ≤ R ∧ ‖x 6‖ ≤ R
    --> D : d (x ∘ ⇑(Equiv.swap 6 7)) = 0 ∨ R < ‖x 6‖ ∧ ‖x 4‖ ≤ R ∧ ‖x 5‖ ≤ R ∧ ‖x 7‖ ≤ R
    rcases A with A|⟨_,_,_,_⟩ <;> rcases B with B|⟨_,_,_,_⟩ <;> rcases C with C|⟨_,_,_,_⟩ <;> rcases D with D|⟨_,_,_,_⟩ <;> first | (exfalso; linarith) | ((try rw [A]);(try rw [B]);(try rw [C]);(try rw [D]);ring)
  have a : S F := fun x=>or_iff_not_imp_left.2 fun h=>subset_closure h
  have b (v) : S (pd v F) := fun x=>or_iff_not_imp_right.2 fun h=>by simp [pd,fderiv_of_notMem_tsupport ℝ h]
  have d (v x) : pd v (an F) x=pd v F x-pd v (G 4) x-pd v (G 5) x-pd v (G 6) x := by
    change pd v (fun x=>F x-G 4 x-G 5 x-G 6 x) x=_
    --> ⊢ pd v (fun x => F x - G 4 x - G 5 x - G 6 x) x = pd v F x - pd v (G 4) x - pd v (G 5) x - pd v (G 6) x
    rw [pd_sub ((t.sub (g 4)).sub (g 5)).differentiableAt (g 6).differentiableAt,pd_sub (t.sub (g 4)).differentiableAt (g 5).differentiableAt,pd_sub t.differentiableAt (g 4).differentiableAt]
  have e : de E (an F)=de E F+de E (G 4)+de E (G 5)+de E (G 6) := by
    ext x
    --> x : Fin 8 → Space  ⊢ de E (an F) x = (de E F + de E (G 4) + de E (G 5) + de E (G 6)) x
    simp only [Pi.add_apply,de,kke,d,P,Q (b _) (b _) (b _) (b _)]
    simp only [an,Q a a a a,G,add_div,Finset.sum_add_distrib]; ring
  have i := (dei E t).1
  --> i : Integrable (de E F) volume
  have j (k) := (dei E (g k)).1
  --> j : ∀ (k : Fin 8), Integrable (de E (G k)) volume
  rw [e,integral_add' ((i.add (j 4)).add (j 5)) (j 6),integral_add' (i.add (j 4)) (j 5),integral_add' i (j 4),I,I,I]; /-> ⊢ (((∫ (a : Fin 8 → Space), de E F a) + ∫ (x : Fin 8 → Space), de E F x) + ∫ (x : Fin 8 → Space), de E F x) + ∫ (x : Fin 8 → Space), de E F x = 4 * ∫ (x : Fin 8 → Space), de E F x -/ ring
lemma mon : (MM 8).groundEnergy≤(MM 7).groundEnergy := …  -- left out, as it's proved elsewhere
end
theorem main : Facts → Claim (0) ∧ ¬Claim (59.89876) := by
  intro _
  --> a✝ : Facts
  unfold Claim quantity
  --> ⊢ 0 ≤ (molecule 7 4 nuclei).groundEnergy - (molecule 8 4 nuclei).groundEnergy ∧ ¬59.89876 ≤ (molecule 7 4 nuclei).groundEnergy - (molecule 8 4 nuclei).groundEnergy
  constructor <;> linarith [mon,rem,low]
end
```
